# C₃H₃O: indirect repulsion: bounds proved in Lean

## Problem

I want rigorous lower and upper bounds on the indirect, or exchange-correlation, part of the electrons' repulsion in the ground state of the radical C₃H₃O (SMILES C#CO[CH2]). That is the mean of 1/rᵢⱼ summed over the pairs of electrons, less ½ ∫∫ ρ(r) ρ(r′)/|r − r′|, where ρ is the electron density, in hartree. The Hamiltonian is the nonrelativistic Coulomb one, with fixed point nuclei, whose positions the Lean file below gives in bohr. If the lowest level is degenerate, I want the least value over its real wave functions.

## Result

The exact value is between -7697 and 1510.1.

## The claim in Lean 4

```lean
import Mathlib

open MeasureTheory

abbrev Space := EuclideanSpace ℝ (Fin 3)

/-- `N` quantum particles: their masses, their potential energy, and a condition on their wave function. -/
structure Particles (N : ℕ) where
  mass : Fin N → ℝ
  potential : (Fin N → Space) → ℝ
  Allowed : ((Fin N → Space) → ℝ) → Prop

def Particles.IsState {N : ℕ} (S : Particles N) (ψ : (Fin N → Space) → ℝ) : Prop :=
  ContDiff ℝ (⊤ : ℕ∞) ψ ∧ HasCompactSupport ψ ∧ S.Allowed ψ ∧ ∫ x, ψ x ^ 2 = 1

noncomputable def kinetic {N : ℕ} (mass : Fin N → ℝ) (ψ : (Fin N → Space) → ℝ)
    (x : Fin N → Space) : ℝ :=
  ∑ i, ∑ k, fderiv ℝ ψ x (Pi.single i (EuclideanSpace.single k 1)) ^ 2 / (2 * mass i)

noncomputable def Particles.energy {N : ℕ} (S : Particles N) (ψ : (Fin N → Space) → ℝ) : ℝ :=
  ∫ x, (kinetic S.mass ψ x + S.potential x * ψ x ^ 2)

noncomputable def Particles.groundEnergy {N : ℕ} (S : Particles N) : ℝ :=
  sInf (S.energy '' {ψ | S.IsState ψ})

/-- The Pauli principle for electrons, of which the first `up` have spin up and the rest spin down. -/
def Pauli {N : ℕ} (up : ℕ) (ψ : (Fin N → Space) → ℝ) : Prop :=
  ∀ i j : Fin N, i ≠ j → (i.val < up ↔ j.val < up) → ∀ x, ψ (x ∘ Equiv.swap i j) = -ψ x

/-- The Coulomb energy of electrons at `x`, among nuclei given as (charge, position). -/
noncomputable def coulomb {N : ℕ} (nuclei : List (ℝ × Space)) (x : Fin N → Space) : ℝ :=
  ∑ i, ((∑ j ∈ Finset.Iio i, 1 / ‖x i - x j‖) - (nuclei.map fun n => n.1 / ‖x i - n.2‖).sum)

/-- The Coulomb repulsion of the nuclei, with each pair counted once. -/
noncomputable def nuclearRepulsion : List (ℝ × Space) → ℝ
  | [] => 0
  | n :: rest => (rest.map fun m => n.1 * m.1 / ‖n.2 - m.2‖).sum + nuclearRepulsion rest

/-- `N` electrons, `up` of them with spin up, among fixed nuclei. -/
noncomputable def molecule (N up : ℕ) (nuclei : List (ℝ × Space)) : Particles N where
  mass _ := 1
  potential x := coulomb nuclei x + nuclearRepulsion nuclei
  Allowed := Pauli up

/-- The same particles, with a further condition on their wave function. -/
def Particles.restrict {N : ℕ} (S : Particles N) (P : ((Fin N → Space) → ℝ) → Prop) : Particles N :=
  { S with Allowed := fun ψ => S.Allowed ψ ∧ P ψ }

/-- The same particles, with `V` added to their potential energy. -/
def Particles.perturb {N : ℕ} (S : Particles N) (V : (Fin N → Space) → ℝ) : Particles N :=
  { S with potential := fun x => S.potential x + V x }

/-- The energy levels, by the min-max principle. They are counted from 0, with multiplicity. -/
noncomputable def Particles.level {N : ℕ} (S : Particles N) (k : ℕ) : ℝ :=
  sInf {E | ∃ ψ : Fin (k + 1) → (Fin N → Space) → ℝ, ∀ c : Fin (k + 1) → ℝ, ∑ a, c a ^ 2 = 1 →
    S.IsState (∑ a, c a • ψ a) ∧ S.energy (∑ a, c a • ψ a) ≤ E}

noncomputable def mean {N : ℕ} (f ψ : (Fin N → Space) → ℝ) : ℝ :=
  ∫ x, f x * ψ x ^ 2

/-- The value of `A` in the ground state, or its least value if there are several: the lower limit of
`A ψ` as the energy of `ψ` tends to the lowest. -/
noncomputable def Particles.groundValue {N : ℕ} (S : Particles N) (A : ((Fin N → Space) → ℝ) → ℝ) : ℝ :=
  sSup {a | ∃ ε > 0, ∀ ψ, S.IsState ψ → S.energy ψ ≤ S.groundEnergy + ε → a ≤ A ψ}

/-- The sum of `g` of the distance over the pairs of electrons, with each pair counted once. -/
noncomputable def pairSum {N : ℕ} (g : ℝ → ℝ) (x : Fin N → Space) : ℝ :=
  ∑ i, ∑ j ∈ Finset.Iio i, g ‖x i - x j‖

/-- The classical repulsion of the electron density with itself, ½ ∫∫ ρ(r) ρ(r') / |r - r'|. -/
noncomputable def directEnergy {N : ℕ} (ψ : (Fin N → Space) → ℝ) : ℝ :=
  mean (fun x => mean (fun y => ∑ i, ∑ j, 1 / ‖x i - y j‖) ψ) ψ / 2

noncomputable def nuclei : List (ℝ × Space) :=
  [(6, !₂[-0.004, -0.377, -3.438]), (6, !₂[0, 0.284, -1.264]), (8, !₂[-0.007, 1.019, 1.056]),
   (6, !₂[0.062, -0.696, 2.959]), (1, !₂[-0.001, -0.843, -5.359]), (1, !₂[-0.122, -2.677, 2.567]),
   (1, !₂[-0.17, 0.102, 4.802])]

noncomputable def quantity : ℝ :=
  (molecule 29 15 nuclei).groundValue fun ψ => mean (pairSum fun r => 1 / r) ψ - directEnergy ψ

def Claim (bound : ℝ) : Prop :=
  bound ≤ quantity
```

No numerical facts are assumed, so `Facts` below is just `True`.

## Proof

Comments that start with `-->` or `/->` are Lean's own output: what is new in the first goal and its hypotheses before the next tactic, apart from very long entries. In them, … is a subterm that hasn't changed since that goal or hypothesis was last shown.

```lean
set_option maxHeartbeats 200000
noncomputable section
def ff (b s:ℝ) := 1/(1+b*s^2)
def dd (b s:ℝ) := (1-ff b s^2)/s
lemma bin (l s:ℝ) (hl:0 ≤ l) (hs:0<s) (h:l ≤ s) : ff 4 s  ≤  1/(1+4*l^2) ∧ dd 4 s  ≤  (if l<0.63 then 1.6 else 1/l) := by
 constructor
 --> ⊢ ff 4 s ≤ 1 / (1 + 4 * l ^ 2)
 · unfold ff; /-> ⊢ 1 / (1 + 4 * s ^ 2) ≤ 1 / (1 + 4 * l ^ 2) -/ gcongr
 --> ⊢ dd 4 s ≤ if l < 0.63 then 1.6 else 1 / l
 split_ifs with k
 --> k : l < 0.63  ⊢ dd 4 s ≤ 1.6
 · unfold dd ff
   --> ⊢ (1 - (1 / (1 + 4 * s ^ 2)) ^ 2) / s ≤ 1.6
   field_simp
   --> ⊢ (1 + 4 * s ^ 2) ^ 2 - 1 ≤ s * (1 + 4 * s ^ 2) ^ 2 * 1.6
   nlinarith [mul_nonneg hs.le (sq_nonneg (s-0.34)),mul_nonneg hs.le (sq_nonneg (s^2-0.3125*s-0.01))]
 --> k : ¬l < 0.63  ⊢ dd 4 s ≤ 1 / l
 · unfold dd
   --> ⊢ (1 - ff 4 s ^ 2) / s ≤ 1 / l
   exact div_le_div₀ (by norm_num) (by nlinarith) (by linarith) h
def ZZ : Fin 7→ℝ := ![6,6,8,6,1,1,1]
lemma zp (a) : 0 ≤ ZZ a := by fin_cases a <;> norm_num [ZZ]
def Good (d f:ℝ) := 2*d+f^2/1 ≤ 104.08 ∧ 2*d+f^2/0.45 ≤ 184.23
lemma good {d f:ℝ} (u v:ℝ) (p:0 ≤ f) (h:d ≤ u) (k:f ≤ v) (g:Good u v) : Good d f := by
 constructor
 --> ⊢ 2 * d + f ^ 2 / 1 ≤ 104.08
 · refine le_trans ?_ g.1; /-> ⊢ 2 * d + f ^ 2 / 1 ≤ 2 * u + v ^ 2 / 1 -/ gcongr
 --> ⊢ 2 * d + f ^ 2 / 0.45 ≤ 184.23
 · refine le_trans ?_ g.2; /-> ⊢ 2 * d + f ^ 2 / 0.45 ≤ 2 * u + v ^ 2 / 0.45 -/ gcongr
lemma small (s:ℝ) (h:0<s) : dd 4 s ≤ 8*s := by
 unfold dd ff
 --> ⊢ (1 - (1 / (1 + 4 * s ^ 2)) ^ 2) / s ≤ 8 * s
 field_simp
 --> ⊢ (1 + 4 * s ^ 2) ^ 2 - 1 ≤ s ^ 2 * (1 + 4 * s ^ 2) ^ 2 * 8
 nlinarith [pow_pos h 4,pow_pos h 6]
def PP : Fin 7→Space := ![!₂[-0.004, -0.377, -3.438],!₂[0, 0.284, -1.264],!₂[-0.007, 1.019, 1.056],!₂[0.062, -0.696, 2.959],!₂[-0.001, -0.843, -5.359],!₂[-0.122, -2.677, 2.567],!₂[-0.17, 0.102, 4.802]]
lemma t01 (s:Fin 7→ℝ) (x:Space) (h:∀a,0<s a ∧ ‖x-PP a‖ ≤ s a) : 284/125 ≤ s 0+s 1 := by
 have k : 284/125 ≤ dist (PP 0) (PP 1) := by
  rw [EuclideanSpace.dist_eq]
  --> ⊢ 284 / 125 ≤ √(∑ i, dist ((PP 0).ofLp i) ((PP 1).ofLp i) ^ 2)
  apply Real.le_sqrt_of_sq_le
  --> ⊢ (284 / 125) ^ 2 ≤ ∑ i, dist ((PP 0).ofLp i) ((PP 1).ofLp i) ^ 2
  simp [PP,Fin.sum_univ_three,Real.dist_eq]
  --> ⊢ (284 / 125) ^ 2 ≤ 4e-3 ^ 2 + (-0.377 - 0.284) ^ 2 + (-3.438 + 1.264) ^ 2
  norm_num
 exact k.trans ((dist_triangle_left _ _ x).trans (by rw [dist_eq_norm,dist_eq_norm]; /-> ⊢ ‖x - PP 0‖ + ‖x - PP 1‖ ≤ s 0 + s 1 -/ exact add_le_add (h 0).2 (h 1).2))

-- Left out here: 41 repetitive declarations (t02, t03, t04, …, t65).
lemma c0_0 (s:Fin 7→ℝ) (x:Space) (h:∀a,0<s a ∧ ‖x-PP a‖ ≤ s a) (l:0 ≤ s 0) (u:s 0 ≤ 1/5) : Good (∑a,ZZ a*dd 4 (s a)) (∑a,ZZ a*ff 4 (s a)) := by
 have b0 := bin (0) (s 0) (by norm_num) (h _).1 (by linarith [])
 --> b0 : ff 4 (s 0) ≤ 1 / (1 + 4 * 0 ^ 2) ∧ dd 4 (s 0) ≤ if 0 < 0.63 then 1.6 else 1 / 0
 have b1 := bin (259/125) (s 1) (by norm_num) (h _).1 (by linarith [t01 s x h])
 --> b1 : ff 4 (s 1) ≤ 1 / (1 + 4 * (259 / 125) ^ 2) ∧ dd 4 (s 1) ≤ if 259 / 125 < 0.63 then 1.6 else 1 / (259 / 125)
 have b2 := bin (901/200) (s 2) (by norm_num) (h _).1 (by linarith [t02 s x h])
 --> b2 : ff 4 (s 2) ≤ 1 / (1 + 4 * (901 / 200) ^ 2) ∧ dd 4 (s 2) ≤ if 901 / 200 < 0.63 then 1.6 else 1 / (901 / 200)
 have b3 := bin (1241/200) (s 3) (by norm_num) (h _).1 (by linarith [t03 s x h])
 --> b3 : ff 4 (s 3) ≤ 1 / (1 + 4 * (1241 / 200) ^ 2) ∧ dd 4 (s 3) ≤ if 1241 / 200 < 0.63 then 1.6 else 1 / (1241 / 200)
 have b4 := bin (222/125) (s 4) (by norm_num) (h _).1 (by linarith [t04 s x h])
 --> b4 : ff 4 (s 4) ≤ 1 / (1 + 4 * (222 / 125) ^ 2) ∧ dd 4 (s 4) ≤ if 222 / 125 < 0.63 then 1.6 else 1 / (222 / 125)
 have b5 := bin (6231/1000) (s 5) (by norm_num) (h _).1 (by linarith [t05 s x h])
 --> b5 : ff 4 (s 5) ≤ 1 / (1 + 4 * (6231 / 1000) ^ 2) ∧ dd 4 (s 5) ≤ if 6231 / 1000 < 0.63 then 1.6 else 1 / (6231 / 1000)
 have b6 := bin (1611/200) (s 6) (by norm_num) (h _).1 (by linarith [t06 s x h])
 --> b6 : ff 4 (s 6) ≤ 1 / (1 + 4 * (1611 / 200) ^ 2) ∧ dd 4 (s 6) ≤ if 1611 / 200 < 0.63 then 1.6 else 1 / (1611 / 200)
 norm_num at b0 b1 b2 b3 b4 b5 b6
 --> b0 : ff 4 (s 0) ≤ 1 ∧ dd 4 (s 0) ≤ 8 / 5;  b1 : ff 4 (s 1) ≤ 15625 / 283949 ∧ dd 4 (s 1) ≤ 125 / 259
 --> b2 : ff 4 (s 2) ≤ 10000 / 821801 ∧ dd 4 (s 2) ≤ 200 / 901
 --> b3 : ff 4 (s 3) ≤ 10000 / 1550081 ∧ dd 4 (s 3) ≤ 200 / 1241
 --> b4 : ff 4 (s 4) ≤ 15625 / 212761 ∧ dd 4 (s 4) ≤ 125 / 222
 --> b5 : ff 4 (s 5) ≤ 250000 / 39075361 ∧ dd 4 (s 5) ≤ 1000 / 6231
 --> b6 : ff 4 (s 6) ≤ 10000 / 2605321 ∧ dd 4 (s 6) ≤ 200 / 1611
 refine good (16087/1000) (131/20) (Finset.sum_nonneg fun a _=>mul_nonneg (zp a) (by unfold ff; positivity)) ?_ ?_ (by norm_num [Good]) <;> simp [Fin.sum_univ_seven,ZZ] <;> linarith only [small _ (h 0).1,b0.1,b0.2,b1.1,b1.2,b2.1,b2.2,b3.1,b3.2,b4.1,b4.2,b5.1,b5.2,b6.1,b6.2]
lemma c0_1 (s:Fin 7→ℝ) (x:Space) (h:∀a,0<s a ∧ ‖x-PP a‖ ≤ s a) (l:1/5 ≤ s 0) (u:s 0 ≤ 2/5) : Good (∑a,ZZ a*dd 4 (s a)) (∑a,ZZ a*ff 4 (s a)) := …  -- left out, as it's much like another proof
lemma c0_2 (s:Fin 7→ℝ) (x:Space) (h:∀a,0<s a ∧ ‖x-PP a‖ ≤ s a) (l:2/5 ≤ s 0) (u:s 0 ≤ 7/10) : Good (∑a,ZZ a*dd 4 (s a)) (∑a,ZZ a*ff 4 (s a)) := …  -- left out, as it's much like another proof
lemma c0_3 (s:Fin 7→ℝ) (x:Space) (h:∀a,0<s a ∧ ‖x-PP a‖ ≤ s a) (l:7/10 ≤ s 0) (u:s 0 ≤ 1) : Good (∑a,ZZ a*dd 4 (s a)) (∑a,ZZ a*ff 4 (s a)) := …  -- left out, as it's much like another proof
lemma far0 (s:Fin 7→ℝ) (x:Space) (h:∀a,0<s a ∧ ‖x-PP a‖ ≤ s a) (n:¬Good (∑a,ZZ a*dd 4 (s a)) (∑a,ZZ a*ff 4 (s a))) : 1 ≤ s 0 := by
 have l := (h 0).1.le
 --> l : 0 ≤ s 0
 have l := (not_le.mp (mt (c0_0 s x h l) n)).le
 --> l : 1 / 5 ≤ s 0
 have l := (not_le.mp (mt (c0_1 s x h l) n)).le
 --> l : 2 / 5 ≤ s 0
 have l := (not_le.mp (mt (c0_2 s x h l) n)).le
 --> l : 7 / 10 ≤ s 0
 have l := (not_le.mp (mt (c0_3 s x h l) n)).le
 --> l : 1 ≤ s 0
 exact l

-- Left out here: 15 repetitive declarations (c1_0, c1_1, c1_2, …, c2_9).
lemma c2_10 (s:Fin 7→ℝ) (x:Space) (h:∀a,0<s a ∧ ‖x-PP a‖ ≤ s a) (l:7/10 ≤ s 2) (u:s 2 ≤ 1) : Good (∑a,ZZ a*dd 4 (s a)) (∑a,ZZ a*ff 4 (s a)) := by
 have b0 := bin (741/200) (s 0) (by norm_num) (h _).1 (by linarith [t20 s x h])
 --> b0 : ff 4 (s 0) ≤ 1 / (1 + 4 * (741 / 200) ^ 2) ∧ dd 4 (s 0) ≤ if 741 / 200 < 0.63 then 1.6 else 1 / (741 / 200)
 have b1 := bin (1433/1000) (s 1) (by norm_num) (h _).1 (by linarith [t21 s x h])
 --> b1 : ff 4 (s 1) ≤ 1 / (1 + 4 * (1433 / 1000) ^ 2) ∧ dd 4 (s 1) ≤ if 1433 / 1000 < 0.63 then 1.6 else 1 / (1433 / 1000)
 have b2 := bin (7/10) (s 2) (by norm_num) (h _).1 (by linarith [])
 --> b2 : ff 4 (s 2) ≤ 1 / (1 + 4 * (7 / 10) ^ 2) ∧ dd 4 (s 2) ≤ if 7 / 10 < 0.63 then 1.6 else 1 / (7 / 10)
 have b3 := bin (781/500) (s 3) (by norm_num) (h _).1 (by linarith [t23 s x h])
 --> b3 : ff 4 (s 3) ≤ 1 / (1 + 4 * (781 / 500) ^ 2) ∧ dd 4 (s 3) ≤ if 781 / 500 < 0.63 then 1.6 else 1 / (781 / 500)
 have b4 := bin (5679/1000) (s 4) (by norm_num) (h _).1 (by linarith [t24 s x h])
 --> b4 : ff 4 (s 4) ≤ 1 / (1 + 4 * (5679 / 1000) ^ 2) ∧ dd 4 (s 4) ≤ if 5679 / 1000 < 0.63 then 1.6 else 1 / (5679 / 1000)
 have b5 := bin (1497/500) (s 5) (by norm_num) (h _).1 (by linarith [t25 s x h])
 --> b5 : ff 4 (s 5) ≤ 1 / (1 + 4 * (1497 / 500) ^ 2) ∧ dd 4 (s 5) ≤ if 1497 / 500 < 0.63 then 1.6 else 1 / (1497 / 500)
 have b6 := bin (143/50) (s 6) (by norm_num) (h _).1 (by linarith [t26 s x h])
 --> b6 : ff 4 (s 6) ≤ 1 / (1 + 4 * (143 / 50) ^ 2) ∧ dd 4 (s 6) ≤ if 143 / 50 < 0.63 then 1.6 else 1 / (143 / 50)
 norm_num at b0 b1 b2 b3 b4 b5 b6
 --> b0 : ff 4 (s 0) ≤ 10000 / 559081 ∧ dd 4 (s 0) ≤ 200 / 741
 --> b1 : ff 4 (s 1) ≤ 250000 / 2303489 ∧ dd 4 (s 1) ≤ 1000 / 1433
 --> b2 : ff 4 (s 2) ≤ 25 / 74 ∧ dd 4 (s 2) ≤ 10 / 7
 --> b3 : ff 4 (s 3) ≤ 62500 / 672461 ∧ dd 4 (s 3) ≤ 500 / 781
 --> b4 : ff 4 (s 4) ≤ 250000 / 32501041 ∧ dd 4 (s 4) ≤ 1000 / 5679
 --> b5 : ff 4 (s 5) ≤ 62500 / 2303509 ∧ dd 4 (s 5) ≤ 500 / 1497
 --> b6 : ff 4 (s 6) ≤ 625 / 21074 ∧ dd 4 (s 6) ≤ 50 / 143
 refine good (2742/125) (1021/250) (Finset.sum_nonneg fun a _=>mul_nonneg (zp a) (by unfold ff; positivity)) ?_ ?_ (by norm_num [Good]) <;> simp [Fin.sum_univ_seven,ZZ] <;> linarith only [u,small _ (h 2).1,b0.1,b0.2,b1.1,b1.2,b2.1,b2.2,b3.1,b3.2,b4.1,b4.2,b5.1,b5.2,b6.1,b6.2]

-- Left out here: 21 repetitive declarations (far2, c3_0, c3_1, …, far6).
lemma geo (s:Fin 7→ℝ) (x:Space) (h:∀a,0<s a ∧ ‖x-PP a‖ ≤ s a) : Good (∑a,ZZ a*dd 4 (s a)) (∑a,ZZ a*ff 4 (s a)) := by
 by_contra n
 --> n : ¬Good (∑ a, ZZ a * dd 4 (s a)) (∑ a, ZZ a * ff 4 (s a))  ⊢ False
 apply n
 --> ⊢ Good (∑ a, ZZ a * dd 4 (s a)) (∑ a, ZZ a * ff 4 (s a))
 have := far0 s x h n
 --> this : 1 ≤ s 0
 have := far1 s x h n
 --> this : 1 ≤ s 1
 have := far2 s x h n
 --> this : 1 ≤ s 2
 have := far3 s x h n
 --> this : 1 ≤ s 3
 have := far4 s x h n
 --> this : 1 ≤ s 4
 have := far5 s x h n
 --> this : 1 ≤ s 5
 have := far6 s x h n
 --> this : 1 ≤ s 6
 have b0 := bin (1) (s 0) (by norm_num) (h _).1 (by linarith [])
 --> b0 : ff 4 (s 0) ≤ 1 / (1 + 4 * 1 ^ 2) ∧ dd 4 (s 0) ≤ if 1 < 0.63 then 1.6 else 1 / 1
 have b1 := bin (1) (s 1) (by norm_num) (h _).1 (by linarith [])
 --> b1 : ff 4 (s 1) ≤ 1 / (1 + 4 * 1 ^ 2) ∧ dd 4 (s 1) ≤ if 1 < 0.63 then 1.6 else 1 / 1
 have b2 := bin (1) (s 2) (by norm_num) (h _).1 (by linarith [])
 --> b2 : ff 4 (s 2) ≤ 1 / (1 + 4 * 1 ^ 2) ∧ dd 4 (s 2) ≤ if 1 < 0.63 then 1.6 else 1 / 1
 have b3 := bin (1) (s 3) (by norm_num) (h _).1 (by linarith [])
 --> b3 : ff 4 (s 3) ≤ 1 / (1 + 4 * 1 ^ 2) ∧ dd 4 (s 3) ≤ if 1 < 0.63 then 1.6 else 1 / 1
 have b4 := bin (1) (s 4) (by norm_num) (h _).1 (by linarith [])
 --> b4 : ff 4 (s 4) ≤ 1 / (1 + 4 * 1 ^ 2) ∧ dd 4 (s 4) ≤ if 1 < 0.63 then 1.6 else 1 / 1
 have b5 := bin (1) (s 5) (by norm_num) (h _).1 (by linarith [])
 --> b5 : ff 4 (s 5) ≤ 1 / (1 + 4 * 1 ^ 2) ∧ dd 4 (s 5) ≤ if 1 < 0.63 then 1.6 else 1 / 1
 have b6 := bin (1) (s 6) (by norm_num) (h _).1 (by linarith [])
 --> b6 : ff 4 (s 6) ≤ 1 / (1 + 4 * 1 ^ 2) ∧ dd 4 (s 6) ≤ if 1 < 0.63 then 1.6 else 1 / 1
 norm_num at b0 b1 b2 b3 b4 b5 b6
 --> b0 : ff 4 (s 0) ≤ 1 / 5 ∧ dd 4 (s 0) ≤ 1;  b1 : ff 4 (s 1) ≤ 1 / 5 ∧ dd 4 (s 1) ≤ 1
 --> b2 : ff 4 (s 2) ≤ 1 / 5 ∧ dd 4 (s 2) ≤ 1;  b3 : ff 4 (s 3) ≤ 1 / 5 ∧ dd 4 (s 3) ≤ 1
 --> b4 : ff 4 (s 4) ≤ 1 / 5 ∧ dd 4 (s 4) ≤ 1;  b5 : ff 4 (s 5) ≤ 1 / 5 ∧ dd 4 (s 5) ≤ 1
 --> b6 : ff 4 (s 6) ≤ 1 / 5 ∧ dd 4 (s 6) ≤ 1
 refine good (29) (29/5) (Finset.sum_nonneg fun a _=>mul_nonneg (zp a) (by unfold ff; positivity)) ?_ ?_ (by norm_num [Good]) <;> simp [Fin.sum_univ_seven,ZZ] <;> linarith only [small _ (h 0).1,b0.1,b0.2,b1.1,b1.2,b2.1,b2.2,b3.1,b3.2,b4.1,b4.2,b5.1,b5.2,b6.1,b6.2]

abbrev X := Fin 29→Space
abbrev S := molecule 29 15 nuclei
def ee (i:Fin 29) (k:Fin 3) : X := Pi.single i (EuclideanSpace.single k 1)
def K (p:X→ℝ) (i:Fin 29) := ∑k,∫x,fderiv ℝ p x (ee i k)^2
variable {p:X→ℝ}
lemma isq (c:Continuous p) (h:HasCompactSupport p) : Integrable (fun x=>p x^2) := by
 simp only [sq]
 exact (c.mul c).integrable_of_hasCompactSupport h.mul_left
lemma ip (h:S.IsState p) {g:X→ℝ} (c:Continuous g) : Integrable (fun x=>g x*p x) :=
 (c.mul h.1.continuous).integrable_of_hasCompactSupport h.2.1.mul_left
lemma iw (h:S.IsState p) {g:X→ℝ} (c:Continuous g) : Integrable (fun x=>g x*p x^2) := by
 simpa [sq,mul_assoc] using ip h (c.mul h.1.continuous)
lemma cd (h:ContDiff ℝ (⊤:ℕ∞) p) (v:X) : Continuous (fun x=>fderiv ℝ p x v) :=
 (h.continuous_fderiv (by simp)).clm_apply continuous_const
lemma ik (h:S.IsState p) (v:X) : Integrable (fun x=>fderiv ℝ p x v^2) := isq (cd h.1 v) (h.2.1.fderiv_apply ℝ v)
lemma ibp (h:S.IsState p) {g:X→ℝ} (G:ContDiff ℝ (⊤:ℕ∞) g) (v:X) {c:ℝ} (hc:0<c) :
 ∫x,(fderiv ℝ g x v-g x^2/c)*p x^2  ≤  c*∫x,fderiv ℝ p x v^2 := by
 have dp := h.1.differentiable (by simp)
 --> dp : Differentiable ℝ p
 have e (x) : fderiv ℝ (fun x=>p x^2) x v=2*fderiv ℝ p x v*p x := by
  rw [((dp x).hasFDerivAt.pow 2).fderiv]; simp; /-> ⊢ 2 * p x * (fderiv ℝ p x) v = 2 * (fderiv ℝ p x) v * p x -/ ring
 have a := iw h (cd G v)
 --> a : Integrable (fun x => (fderiv ℝ g x) v * p x ^ 2) volume
 have b : Integrable (fun x=>g x*fderiv ℝ (fun x=>p x^2) x v) := by
  simp only [e,←mul_assoc]
  --> ⊢ Integrable (fun x => g x * 2 * (fderiv ℝ p x) v * p x) volume
  exact ip h ((G.continuous.mul continuous_const).mul (cd h.1 v))
 have q := integral_mul_fderiv_eq_neg_fderiv_mul_of_integrable a b (iw h G.continuous) (fun x _=>G.differentiable (by simp) x) (fun x _=>(dp x).pow 2)
 --> q : ∫ (x : X), g x * (fderiv ℝ (fun x => p x ^ 2) x) v = -∫ (x : X), (fderiv ℝ g x) v * p x ^ 2
 have r := integral_mono (iw h (g:=fun x=>fderiv ℝ g x v-g x^2/c) ((cd G v).sub ((G.continuous.pow 2).div_const c))) ((a.add b).add ((ik h v).const_mul c)) (by
  --> ⊢ (fun x => …) ≤ ((fun x => (fderiv ℝ g x) v * p x ^ 2) + fun x => g x * (fderiv ℝ (fun x => p x ^ 2) x) v) + fun x => c * (fderiv ℝ p x) v ^ 2
  intro x
  --> x : X  ⊢ … x ≤ (… + fun x => c * (fderiv ℝ p x) v ^ 2) x
  simp only [Pi.add_apply,e]
  --> ⊢ … ≤ (fderiv ℝ g x) v * p x ^ 2 + g x * (2 * (fderiv ℝ p x) v * p x) + c * (fderiv ℝ p x) v ^ 2
  field_simp
  --> ⊢ ((fderiv ℝ g x) v * c - g x ^ 2) * p x ^ 2 ≤ c * (p x * ((fderiv ℝ g x) v * p x + g x * 2 * (fderiv ℝ p x) v) + c * (fderiv ℝ p x) v ^ 2)
  nlinarith [sq_nonneg (g x*p x+c*fderiv ℝ p x v)])
 --> r : ∫ (x : X), ((fderiv ℝ g x) v - g x ^ 2 / c) * p x ^ 2 ≤ ∫ (x : X), (((fun x => (fderiv ℝ g x) v * p x ^ 2) + fun x => g x * (fderiv ℝ (fun x => p x ^ 2) x) v) + fun x => c * (fderiv ℝ p x) v ^ 2) x
 rw [integral_add' (a.add b) ((ik h v).const_mul c),integral_add' a b,integral_const_mul] at r
 --> r : … ≤ ((∫ (a : X), (fderiv ℝ g a) v * p a ^ 2) + ∫ (a : X), g a * (fderiv ℝ (fun x => p x ^ 2) a) v) + c * ∫ (a : X), (fderiv ℝ p a) v ^ 2
 linarith
lemma ns (y:Space) : ‖y‖^2=∑k,y k^2 := by simp [EuclideanSpace.norm_sq_eq]
def ss (e:ℝ) (y:Space) := √(‖y‖^2+e)
lemma sp {e:ℝ} (h:0<e) (y) : 0<ss e y ∧ ‖y‖ ≤ ss e y := ⟨by unfold ss; positivity,Real.le_sqrt_of_sq_le (by linarith)⟩
def gg (b s:ℝ) := (s+b*s^3)⁻¹
def hh (b s:ℝ) := (1+3*b*s^2)/(s*(s+b*s^3)^2)
lemma der {b e:ℝ} (hb:0 ≤ b) (he:0<e) (y:Space) (k:Fin 3) :
 HasDerivAt (fun t:ℝ=>gg b (ss e (y+t • EuclideanSpace.single k 1))*(y k+t)) (gg b (ss e y)-hh b (ss e y)*y k^2) 0 := by
 have q (t:ℝ) : ‖y+t • EuclideanSpace.single k 1‖^2=(y k+t)^2+(‖y‖^2-y k^2) := by
  simp only [ns,Fin.sum_univ_three]; /-> ⊢ (y + t • EuclideanSpace.single k 1).ofLp 0 ^ 2 + (y + t • EuclideanSpace.single k 1).ofLp 1 ^ 2 + (y + t • EuclideanSpace.single k 1).ofLp 2 ^ 2 = (y.ofLp k + t) ^ 2 + (y.ofLp 0 ^ 2 + y.ofLp 1 ^ 2 + y.ofLp 2 ^ 2 - y.ofLp k ^ 2) -/ fin_cases k <;> simp <;> ring
 have l := (hasDerivAt_id' (0:ℝ)).const_add (y k)
 --> l : HasDerivAt (fun x => y.ofLp k + x) 1 0
 have s := (sp he y).1
 --> s : 0 < ss e y
 have a : HasDerivAt (fun t:ℝ=>ss e (y+t • EuclideanSpace.single k 1)) (y k/ss e y) 0 := by
  simp only [ss,q]
  --> ⊢ HasDerivAt (fun t => √((y.ofLp k + t) ^ 2 + (‖y‖ ^ 2 - y.ofLp k ^ 2) + e)) (y.ofLp k / √(‖y‖ ^ 2 + e)) 0
  refine ((((l.fun_pow 2).add_const (‖y‖^2-y k^2)).add_const e).sqrt (by simp; positivity)).congr_deriv ?_
  --> ⊢ ↑2 * (y.ofLp k + 0) ^ (2 - 1) * 1 / (2 * √((y.ofLp k + 0) ^ 2 + (‖y‖ ^ 2 - y.ofLp k ^ 2) + e)) = y.ofLp k / √(‖y‖ ^ 2 + e)
  simp; /-> ⊢ 2 * y.ofLp k / (2 * √(‖y‖ ^ 2 + e)) = y.ofLp k / √(‖y‖ ^ 2 + e) -/ field_simp
 refine (((a.fun_add ((a.fun_pow 3).const_mul b)).fun_inv (by simp; positivity)).fun_mul l).congr_deriv ?_
 --> ⊢ -(y.ofLp k / ss e y + b * (↑3 * ss e (y + 0 • EuclideanSpace.single k 1) ^ (3 - 1) * (y.ofLp k / ss e y))) / (ss e (y + 0 • EuclideanSpace.single k 1) + b * ss e (y + 0 • EuclideanSpace.single k 1) ^ 3) ^ 2 * (y.ofLp k + 0) + (ss e (y + 0 • EuclideanSpace.single k 1) + b * ss e (y + 0 • EuclideanSpace.single k 1) ^ 3)⁻¹ * 1 = gg b (ss e y) - hh b (ss e y) * y.ofLp k ^ 2
 simp [gg,hh]; field_simp; /-> ⊢ y.ofLp k ^ 2 * (-(b * 3 * ss e y ^ 2) + -1) + ss e y ^ 2 * (1 + b * ss e y ^ 2) = ss e y ^ 2 * (1 + b * ss e y ^ 2) - y.ofLp k ^ 2 * (1 + b * 3 * ss e y ^ 2) -/ ring
lemma fat {f:ℕ→X→ℝ} {g:X→ℝ} {C:ℝ} (I:∀n,Integrable (f n)) (P:∀n x,0 ≤ f n x) (B:∀n,∫x,f n x ≤ C)
 (T:∀x,Filter.Tendsto (f · x) Filter.atTop (nhds (g x))) : Integrable g ∧ ∫x,g x ≤ C := by
 have m := aestronglyMeasurable_of_tendsto_ae _ (fun n=>(I n).1) (ae_of_all _ T)
 --> m : AEStronglyMeasurable g volume
 have z : 0 ≤ᵐ[volume] g := ae_of_all _ fun x=>ge_of_tendsto' (T x) (P · x)
 have l : ∫⁻x,ENNReal.ofReal (g x) ≤ ENNReal.ofReal C := by
  rw [←lintegral_congr fun x=>(ENNReal.tendsto_ofReal (T x)).liminf_eq]
  --> ⊢ ∫⁻ (a : X), Filter.liminf (fun a_1 => ENNReal.ofReal (f a_1 a)) Filter.atTop ≤ ENNReal.ofReal C
  refine (lintegral_liminf_le' fun n=>(I n).aemeasurable.ennreal_ofReal).trans (Filter.liminf_le_of_frequently_le' (.of_forall fun n=>?_))
  --> n : ℕ  ⊢ ∫⁻ (a : X), ENNReal.ofReal (f n a) ∂volume ≤ ENNReal.ofReal C
  rw [←ofReal_integral_eq_lintegral_ofReal (I n) (ae_of_all _ (P n))]
  --> ⊢ ENNReal.ofReal (∫ (x : X), f n x ∂volume) ≤ ENNReal.ofReal C
  exact ENNReal.ofReal_le_ofReal (B n)
 have i : Integrable g := ⟨m,(hasFiniteIntegral_iff_ofReal z).2 (l.trans_lt (by simp))⟩
 rw [←ofReal_integral_eq_lintegral_ofReal i z] at l
 --> l : ENNReal.ofReal (∫ (x : X), g x) ≤ ENNReal.ofReal C
 exact ⟨i,(ENNReal.ofReal_le_ofReal_iff ((integral_nonneg (P 0)).trans (B 0))).1 l⟩
def Bd (p f:X→ℝ) (C:ℝ) := Integrable (fun x=>f x*p x^2) ∧ mean f p ≤ C
lemma bs {ι} (s:Finset ι) {f:ι→X→ℝ} {C:ι→ℝ} (h:∀i∈s,Bd p (f i) (C i)) : Bd p (fun x=>∑i∈s,f i x) (∑i∈s,C i) := by
 simp only [Bd,mean,Finset.sum_mul]
 --> ⊢ Integrable (fun x => ∑ i ∈ s, f i x * p x ^ 2) volume ∧ ∫ (x : Fin 29 → Space), ∑ i ∈ s, f i x * p x ^ 2 ≤ ∑ i ∈ s, C i
 refine ⟨integrable_finset_sum _ fun i m=>(h i m).1,?_⟩
 --> ⊢ ∫ (x : Fin 29 → Space), ∑ i ∈ s, f i x * p x ^ 2 ≤ ∑ i ∈ s, C i
 rw [integral_finset_sum _ fun i m=>(h i m).1]
 --> ⊢ ∑ i ∈ s, ∫ (a : X), f i a * p a ^ 2 ≤ ∑ i ∈ s, C i
 exact Finset.sum_le_sum fun i m=>(h i m).2
lemma master (h:S.IsState p) (i:Fin 29) {n} (Z:Fin n→ℝ) (z:∀a,0 ≤ Z a) (y:Fin n→X→Space)
 (Y:∀a,ContDiff ℝ (⊤:ℕ∞) (y a)) (L:∀a x k (t:ℝ),y a (x+t • ee i k)=y a x+t • EuclideanSpace.single k 1)
 (b c C:ℝ) (hb:0 ≤ b) (hc:0<c)
 (H:∀x (s:Fin n→ℝ),(∀a,0<s a ∧ ‖y a x‖ ≤ s a)→2*(∑a,Z a*dd b (s a))+(∑a,Z a*ff b (s a))^2/c ≤ C) :
 Bd p (fun x=>∑a,Z a/‖y a x‖) ((c*K p i+C)/2) := by
 have R (e:ℝ) (he:0<e) : Bd p (fun x=>∑a,Z a/ss e (y a x)) ((c*K p i+C)/2) := by
  let s a x := ss e (y a x)
  have P (a x) : 0<s a x := (sp he _).1
  have U (a x) : ‖y a x‖ ≤ s a x := (sp he _).2
  have sm (a) : ContDiff ℝ (⊤:ℕ∞) (s a) := (((Y a).norm_sq ℝ).add contDiff_const).sqrt (fun x=>by positivity)
  let G (k:Fin 3) x := ∑a,Z a*(gg b (s a x)*y a x k)
  have g (k) : ContDiff ℝ (⊤:ℕ∞) (G k) := ContDiff.sum fun a _=>contDiff_const.mul ((((sm a).add (contDiff_const.mul ((sm a).pow 3))).inv (fun x=>by have:=P a x; positivity)).mul (contDiff_euclidean.1 (Y a) k))
  have d (k x) : fderiv ℝ (G k) x (ee i k)=∑a,Z a*(gg b (s a x)-hh b (s a x)*y a x k^2) := by
   rw [←((g k).differentiable (by simp) x).lineDeriv_eq_fderiv]
   --> ⊢ lineDeriv ℝ (G k) x (ee i k) = ∑ a, Z a * (gg b (s a x) - hh b (s a x) * (y a x).ofLp k ^ 2)
   refine Eq.trans ?_ (HasDerivAt.fun_sum fun a _=>(der hb he (y a x) k).const_mul (Z a)).deriv
   --> ⊢ lineDeriv ℝ (G k) x (ee i k) = deriv (fun y_1 => ∑ i, Z i * (gg b (ss e (y i x + y_1 • EuclideanSpace.single k 1)) * ((y i x).ofLp k + y_1))) 0
   unfold lineDeriv
   --> ⊢ deriv (fun t => G k (x + t • ee i k)) 0 = …
   congr 1; funext t; /-> t : ℝ  ⊢ G k (x + t • ee i k) = ∑ i, Z i * (gg b (ss e (y i x + t • EuclideanSpace.single k 1)) * ((y i x).ofLp k + t)) -/ simp [G,s,L]
  have u (x) : ∑k,G k x^2 ≤ (∑a,Z a*ff b (s a x))^2 := by
   have : ∑k,G k x^2=‖∑a,Z a • gg b (s a x) • y a x‖^2 := by rw [ns]; /-> ⊢ ∑ k, G k x ^ 2 = ∑ k, (∑ a, Z a • gg b (s a x) • y a x).ofLp k ^ 2 -/ simp [G]
   rw [this]; gcongr
   --> ⊢ ‖∑ a, Z a • gg b (s a x) • y a x‖ ≤ ∑ a, Z a * ff b (s a x)
   refine norm_sum_le_of_le _ fun a _=>?_
   --> a : Fin n;  x✝ : a ∈ Finset.univ  ⊢ ‖Z a • gg b (s a x) • y a x‖ ≤ Z a * ff b (s a x)
   have := P a x
   --> this : 0 < s a x
   have q : 0 ≤ gg b (s a x) := by unfold gg; /-> ⊢ 0 ≤ (s a x + b * s a x ^ 3)⁻¹ -/ positivity
   rw [norm_smul_of_nonneg (z a),norm_smul_of_nonneg q]
   --> ⊢ Z a * (gg b (s a x) * ‖y a x‖) ≤ Z a * ff b (s a x)
   refine mul_le_mul_of_nonneg_left ((mul_le_mul_of_nonneg_left (U a x) q).trans_eq ?_) (z a)
   --> ⊢ gg b (s a x) * s a x = ff b (s a x)
   unfold gg ff; /-> ⊢ (s a x + b * s a x ^ 3)⁻¹ * s a x = 1 / (1 + b * s a x ^ 2) -/ field_simp
  have v (x) : 2*(∑a,Z a/s a x)-2*(∑a,Z a*dd b (s a x)) ≤ ∑k,fderiv ℝ (G k) x (ee i k) := by
   simp only [d]
   --> ⊢ … ≤ ∑ x_1, ∑ x_2, Z x_2 * (gg b (s x_2 x) - hh b (s x_2 x) * (y x_2 x).ofLp x_1 ^ 2)
   rw [Finset.sum_comm,Finset.mul_sum,Finset.mul_sum,←Finset.sum_sub_distrib]
   --> ⊢ ∑ x_1, (2 * (Z x_1 / s x_1 x) - 2 * (Z x_1 * dd b (s x_1 x))) ≤ ∑ y_1, ∑ x_1, Z y_1 * (gg b (s y_1 x) - hh b (s y_1 x) * (y y_1 x).ofLp x_1 ^ 2)
   refine Finset.sum_le_sum fun a _=>?_
   --> a : Fin n;  x✝ : a ∈ Finset.univ
   --> ⊢ 2 * (Z a / s a x) - 2 * (Z a * dd b (s a x)) ≤ ∑ x_1, Z a * (gg b (s a x) - hh b (s a x) * (y a x).ofLp x_1 ^ 2)
   have := P a x
   --> this : 0 < s a x
   have := z a
   --> this : 0 ≤ Z a
   rw [←Finset.mul_sum,Finset.sum_sub_distrib,←Finset.mul_sum,←ns]
   --> ⊢ 2 * (Z a / s a x) - 2 * (Z a * dd b (s a x)) ≤ Z a * (∑ x_1, gg b (s a x) - hh b (s a x) * ‖y a x‖ ^ 2)
   calc _ = Z a*((∑k:Fin 3,gg b (s a x))-hh b (s a x)*s a x^2) := by simp [gg,hh,dd,ff]; field_simp; /-> ⊢ 2 * Z a * ((1 + s a x ^ 2 * b) ^ 2 - ((1 + s a x ^ 2 * b) ^ 2 - 1)) = Z a * ((1 + s a x ^ 2 * b) * 3 - (1 + s a x ^ 2 * b * 3)) -/ ring
        _  ≤  _ := by
          have : 0 ≤ hh b (s a x) := by unfold hh; /-> ⊢ 0 ≤ (1 + 3 * b * s a x ^ 2) / (s a x * (s a x + b * s a x ^ 3) ^ 2) -/ positivity
          gcongr; /-> ⊢ ‖y a x‖ ≤ s a x -/ exact U a x
  have B := bs (p:=p) Finset.univ (f:=fun k x=>fderiv ℝ (G k) x (ee i k)-G k x^2/c) fun k _=>⟨iw h ((cd (g k) _).sub (((g k).continuous.pow 2).div_const c)),ibp h (g k) _ hc⟩
  --> B : Bd p (fun x => ∑ i_1, ((fderiv ℝ (G i_1) x) (ee i i_1) - G i_1 x ^ 2 / c)) (∑ i_1, c * ∫ (x : X), (fderiv ℝ p x) (ee i i_1) ^ 2)
  have I := iw h (g:=fun x=>∑a,Z a/s a x) (continuous_finset_sum _ fun a _=>continuous_const.div (sm a).continuous fun x=>(P a x).ne')
  --> I : Integrable (fun x => (∑ a, Z a / s a x) * p x ^ 2) volume
  have J := iw h (continuous_const (y:=C))
  --> J : Integrable (fun x => C * p x ^ 2) volume
  have m := integral_mono (I.const_mul 2) (B.1.add J) (by
   --> ⊢ (fun x => 2 * ((∑ a, Z a / s a x) * p x ^ 2)) ≤ (fun x => (fun x => ∑ i_1, ((fderiv ℝ (G i_1) x) (ee i i_1) - G i_1 x ^ 2 / c)) x * p x ^ 2) + fun x => C * p x ^ 2
   intro x
   --> x : X  ⊢ … x ≤ (… + fun x => C * p x ^ 2) x
   simp only [Pi.add_apply]
   --> ⊢ 2 * ((∑ a, Z a / s a x) * p x ^ 2) ≤ (∑ i_1, …) * p x ^ 2 + C * p x ^ 2
   rw [←mul_assoc,←add_mul,Finset.sum_sub_distrib,←Finset.sum_div]
   --> ⊢ (2 * ∑ a, Z a / s a x) * p x ^ 2 ≤ (∑ x_1, (fderiv ℝ (G x_1) x) (ee i x_1) - (∑ i, G i x ^ 2) / c + C) * p x ^ 2
   refine mul_le_mul_of_nonneg_right ?_ (sq_nonneg _)
   --> ⊢ 2 * ∑ a, Z a / s a x ≤ ∑ x_1, (fderiv ℝ (G x_1) x) (ee i x_1) - (∑ i, G i x ^ 2) / c + C
   linarith [v x,div_le_div_of_nonneg_right (u x) hc.le,H x (s · x) fun a=>⟨P a x,U a x⟩])
  --> m : ∫ (x : X), 2 * ((∑ a, Z a / s a x) * p x ^ 2) ≤ ∫ (x : X), ((fun x => (fun x => ∑ i_1, ((fderiv ℝ (G i_1) x) (ee i i_1) - G i_1 x ^ 2 / c)) x * p x ^ 2) + fun x => C * p x ^ 2) x
  rw [integral_add' B.1 J,integral_const_mul,integral_const_mul,h.2.2.2] at m
  --> m : 2 * ∫ (a : X), (∑ a_1, Z a_1 / s a_1 a) * p a ^ 2 ≤ (∫ (a : X), … a * p a ^ 2) + C * 1
  have q := B.2
  --> q : mean (fun x => ∑ i_1, ((fderiv ℝ (G i_1) x) (ee i i_1) - G i_1 x ^ 2 / c)) p ≤ ∑ i_1, c * ∫ (x : X), (fderiv ℝ p x) (ee i i_1) ^ 2
  rw [←Finset.mul_sum] at q
  --> q : … ≤ c * ∑ i_1, …
  refine ⟨I,?_⟩
  --> ⊢ mean (fun x => ∑ a, Z a / ss e (y a x)) p ≤ (c * K p i + C) / 2
  simp only [mean,K,s] at q m ⊢
  --> q : ∫ (x : Fin 29 → Space), (∑ i_1, …) * p x ^ 2 ≤ …
  --> m : 2 * ∫ (a : X), (∑ x, Z x / ss e (y x a)) * p a ^ 2 ≤ (∫ (a : X), (∑ i_1, ((fderiv ℝ (G i_1) a) (ee i i_1) - G i_1 a ^ 2 / c)) * p a ^ 2) + C * 1
  --> ⊢ ∫ (x : Fin 29 → Space), (∑ a, Z a / ss e (y a x)) * p x ^ 2 ≤ ((c * ∑ k, ∫ (x : X), (fderiv ℝ p x) (ee i k) ^ 2) + C) / 2
  linarith
 let f (m:ℕ) x := (∑a,if ‖y a x‖=0 then 0 else Z a/ss (1/(m+1)) (y a x))*p x^2
 have N (e a x) : 0 ≤ Z a/ss e (y a x) := div_nonneg (z a) (Real.sqrt_nonneg _)
 have P (m x) : 0 ≤ f m x := mul_nonneg (Finset.sum_nonneg fun a _=>by split_ifs; rfl; apply N) (sq_nonneg _)
 have U (m x) : f m x ≤ (∑a,Z a/ss (1/(m+1)) (y a x))*p x^2 := mul_le_mul_of_nonneg_right (Finset.sum_le_sum fun a _=>by split_ifs; apply N; rfl) (sq_nonneg _)
 have r (m:ℕ) := R (1/(m+1)) (by positivity)
 --> r : ∀ (m : ℕ), Bd p (fun x => ∑ a, Z a / ss (1 / (↑m + 1)) (y a x)) ((c * K p i + C) / 2)
 have I (m) : Integrable (f m) := by
  refine (r m).1.mono' (Measurable.aestronglyMeasurable ?_) (ae_of_all _ fun x=>(Real.norm_of_nonneg (P m x)).trans_le (U m x))
  --> ⊢ Measurable (f m)
  refine (Finset.measurable_sum _ fun a _=>?_).mul (h.1.continuous.measurable.pow_const 2)
  --> a : Fin n;  x✝ : a ∈ Finset.univ
  --> ⊢ Measurable fun x => if ‖y a x‖ = 0 then 0 else Z a / ss (1 / (↑m + 1)) (y a x)
  have := (Y a).continuous.measurable
  --> this : Measurable (y a)
  exact Measurable.ite (measurableSet_eq_fun this.norm measurable_const) measurable_const (by unfold ss; /-> ⊢ Measurable fun x => Z a / √(‖y a x‖ ^ 2 + 1 / (↑m + 1)) -/ fun_prop)
 refine fat I P (fun m=>(integral_mono (I m) (r m).1 (U m)).trans (r m).2) fun x=>(tendsto_finset_sum _ fun a _=>?_).mul_const _
 --> x : X;  a : Fin n;  x✝ : a ∈ Finset.univ
 --> ⊢ Filter.Tendsto (fun x_1 => if ‖y a x‖ = 0 then 0 else Z a / ss (1 / (↑x_1 + 1)) (y a x)) Filter.atTop (nhds (Z a / ‖y a x‖))
 by_cases q:‖y a x‖=0
 --> q : ‖y a x‖ = 0
 · simp [q]
 --> q : ¬‖y a x‖ = 0
 simp only [q,if_false]
 --> ⊢ Filter.Tendsto (fun x_1 => Z a / ss (1 / (↑x_1 + 1)) (y a x)) Filter.atTop (nhds (Z a / ‖y a x‖))
 refine tendsto_const_nhds.div ?_ q
 --> ⊢ Filter.Tendsto (fun x_1 => ss (1 / (↑x_1 + 1)) (y a x)) Filter.atTop (nhds ‖y a x‖)
 have w := ((tendsto_one_div_add_atTop_nhds_zero_nat (𝕜:=ℝ)).const_add (‖y a x‖^(2:ℕ))).sqrt
 --> w : Filter.Tendsto (fun x_1 => √(‖y a x‖ ^ 2 + 1 / (↑x_1 + 1))) Filter.atTop (nhds √(‖y a x‖ ^ 2 + 0))
 rw [add_zero,Real.sqrt_sq (norm_nonneg _)] at w
 --> w : Filter.Tendsto (fun x_1 => √(‖y a x‖ ^ 2 + 1 / (↑x_1 + 1))) Filter.atTop (nhds ‖y a x‖)
 exact w
lemma one (h:S.IsState p) (i) (y:X→Space) (Y:ContDiff ℝ (⊤:ℕ∞) y) (L:∀x k (t:ℝ),y (x+t • ee i k)=y x+t • EuclideanSpace.single k 1) (c:ℝ) (hc:0<c) : Bd p (fun x=>1/‖y x‖) ((c*K p i+1/c)/2) := by
 simpa using master h i (n:=1) (fun _=>1) (by simp) (fun _=>y) (fun _=>Y) (fun _=>L) 0 c (1/c) le_rfl hc (by simp [dd,ff])
def V (x:X) := ∑i,∑a,ZZ a/‖x i-PP a‖
abbrev W : X→ℝ := pairSum fun r=>1/r
def T (p:X→ℝ) := ∑i,K p i
lemma sk (c C:ℝ) : ∑i,(c*K p i+C)/2=(c*T p+29*C)/2 := by
 simp [←Finset.sum_div,Finset.sum_add_distrib,←Finset.mul_sum,T]
lemma vb (h:S.IsState p) (c C:ℝ) (hc:0<c) (H:∀d f,Good d f→2*d+f^2/c ≤ C) : Bd p V ((c*T p+29*C)/2) := by
 rw [←sk]
 --> ⊢ Bd p V (∑ i, (c * K p i + C) / 2)
 exact bs _ fun i _=>master h i ZZ zp (fun a x=>x i-PP a) (fun a=>by fun_prop) (by intros; simp [ee]; abel) 4 c C (by simp) hc fun x s q=>H _ _ (geo s _ q)
lemma wb (h:S.IsState p) (c:ℝ) (hc:0<c) : Bd p W (29*((c*T p+29*(1/c))/2)) := by
 have B := bs Finset.univ fun i _=>bs (Finset.Iio i) fun j m=>one h i (fun x=>x i-x j) (by fun_prop) (by intros; simp [ee,(Finset.mem_Iio.1 m).ne]; abel) c hc
 --> B : Bd p (fun x => ∑ i, ∑ i_1 < i, 1 / ‖x i - x i_1‖) (∑ i, ∑ i_1 < i, (c * K p i + 1 / c) / 2)
 refine ⟨B.1,B.2.trans ?_⟩
 --> ⊢ ∑ i, ∑ i_1 < i, (c * K p i + 1 / c) / 2 ≤ 29 * ((c * T p + 29 * (1 / c)) / 2)
 rw [←sk,Finset.mul_sum]
 --> ⊢ ∑ i, ∑ i_1 < i, (c * K p i + 1 / c) / 2 ≤ ∑ i, 29 * ((c * K p i + 1 / c) / 2)
 refine Finset.sum_le_sum fun i _=>?_
 --> i : Fin 29;  x✝ : i ∈ Finset.univ
 --> ⊢ ∑ i_1 < i, (c * K p i + 1 / c) / 2 ≤ 29 * ((c * K p i + 1 / c) / 2)
 rw [Finset.sum_const,nsmul_eq_mul]
 --> ⊢ ↑(Finset.Iio i).card * ((c * K p i + 1 / c) / 2) ≤ 29 * ((c * K p i + 1 / c) / 2)
 exact mul_le_mul_of_nonneg_right (by simp) (by unfold K; /-> ⊢ 0 ≤ ((c * ∑ k, ∫ (x : X), (fderiv ℝ p x) (ee i k) ^ 2) + 1 / c) / 2 -/ positivity)
lemma db (h:S.IsState p) (c:ℝ) (hc:0<c) : directEnergy p ≤ 29*((c*T p+29*(1/c))/2)/2 := by
 have B (x:X) := (bs Finset.univ fun (i:Fin 29) _=>bs Finset.univ fun j _=>one h j (fun y=>y j-x i) (by fun_prop) (by intros; simp [ee]; abel) c hc).2
 --> B : ∀ (x : X), mean (fun x_1 => ∑ i, ∑ i_1, 1 / ‖x_1 i_1 - x i‖) p ≤ ∑ i, ∑ i, (c * K p i + 1 / c) / 2
 refine div_le_div_of_nonneg_right ?_ (by simp)
 --> ⊢ mean (fun x => mean (fun y => ∑ i, ∑ j, 1 / ‖x i - y j‖) p) p ≤ 29 * ((c * T p + 29 * (1 / c)) / 2)
 refine (integral_mono_of_nonneg (ae_of_all _ fun x=>?_) (iw h (continuous_const (y:=29*((c*T p+29*(1/c))/2)))) (ae_of_all _ fun x=>?_)).trans_eq ?_
 --> x : X  ⊢ 0 x ≤ (fun x => mean (fun y => ∑ i, ∑ j, 1 / ‖x i - y j‖) p) x * p x ^ 2
 · simp only [mean,Pi.zero_apply]; /-> ⊢ 0 ≤ (∫ (x_1 : Fin 29 → Space), (∑ i, ∑ j, 1 / ‖x i - x_1 j‖) * p x_1 ^ 2) * p x ^ 2 -/ positivity
 --> x : X  ⊢ … x * p x ^ 2 ≤ (fun x => 29 * ((c * T p + 29 * (1 / c)) / 2) * p x ^ 2) x
 · refine mul_le_mul_of_nonneg_right ?_ (sq_nonneg _)
   --> ⊢ (fun x => mean (fun y => ∑ i, ∑ j, 1 / ‖x i - y j‖) p) x ≤ 29 * ((c * T p + 29 * (1 / c)) / 2)
   simpa [sk,norm_sub_rev] using B x
 --> ⊢ ∫ (a : X), 29 * ((c * T p + 29 * (1 / c)) / 2) * p a ^ 2 = 29 * ((c * T p + 29 * (1 / c)) / 2)
 · rw [integral_const_mul,h.2.2.2,mul_one]
lemma en (h:S.IsState p) : S.energy p=T p/2+mean W p-mean V p+nuclearRepulsion nuclei := by
 have v := (vb h 1 _ one_pos fun _ _ g=>g.1).1
 --> v : Integrable (fun x => V x * p x ^ 2) volume
 have w := (wb h 1 one_pos).1
 --> w : Integrable (fun x => W x * p x ^ 2) volume
 have j (i) := integrable_finset_sum Finset.univ fun k _=>ik h (ee i k)
 --> j : ∀ (i : Fin 29), Integrable (fun a => ∑ i_1, (fderiv ℝ p a) (ee i i_1) ^ 2) volume
 have k := (integrable_finset_sum Finset.univ fun i _=>j i).div_const 2
 --> k : Integrable (fun x => (∑ i, ∑ i_1, (fderiv ℝ p x) (ee i i_1) ^ 2) / 2) volume
 have c (x:X) : coulomb nuclei x=W x-V x := by
  simp [coulomb,W,pairSum,V,nuclei,Fin.sum_univ_seven,ZZ,PP,add_assoc]
 have q := integral_add' ((k.add w).sub v) (iw h (continuous_const (y:=nuclearRepulsion nuclei)))
 --> q : ∫ (a : X), ((((fun x => (∑ i, ∑ i_1, (fderiv ℝ p x) (ee i i_1) ^ 2) / 2) + fun x => W x * p x ^ 2) - fun x => V x * p x ^ 2) + fun x => nuclearRepulsion nuclei * p x ^ 2) a = (∫ (a : X), (((fun x => (∑ i, ∑ i_1, (fderiv ℝ p x) (ee i i_1) ^ 2) / 2) + fun x => W x * p x ^ 2) - fun x => V x * p x ^ 2) a) + ∫ (a : X), nuclearRepulsion nuclei * p a ^ 2
 rw [integral_sub' (k.add w) v,integral_add' k w,integral_const_mul,h.2.2.2,mul_one,integral_div,integral_finset_sum _ fun i _=>j i] at q
 --> q : … = (((∑ i, ∫ (a : X), ∑ i_1, (fderiv ℝ p a) (ee i i_1) ^ 2) / 2 + ∫ (a : X), W a * p a ^ 2) - ∫ (a : X), V a * p a ^ 2) + nuclearRepulsion nuclei
 simp only [fun i=>integral_finset_sum Finset.univ fun k _=>ik h (ee i k)] at q
 --> q : … = (((∑ x, ∑ i, ∫ (a : X), (fderiv ℝ p a) (ee x i) ^ 2) / 2 + ∫ (x : X), W x * p x ^ 2) - ∫ (x : X), V x * p x ^ 2) + nuclearRepulsion nuclei
 refine Eq.trans (integral_congr_ae (ae_of_all _ fun x=>?_)) q
 --> x : Fin 29 → Space
 --> ⊢ (fun x => kinetic S.mass p x + S.potential x * p x ^ 2) x = ((((fun x => (∑ i, ∑ i_1, (fderiv ℝ p x) (ee i i_1) ^ 2) / 2) + fun x => W x * p x ^ 2) - fun x => V x * p x ^ 2) + fun x => nuclearRepulsion nuclei * p x ^ 2) x
 simp only [S,molecule,kinetic,c,Pi.add_apply,Pi.sub_apply,ee,mul_one,←Finset.sum_div]
 --> ⊢ (∑ i, ∑ i_1, (fderiv ℝ p x) (Pi.single i (EuclideanSpace.single i_1 1)) ^ 2) / 2 + (W x - V x + nuclearRepulsion nuclei) * p x ^ 2 = (∑ i, ∑ i_1, (fderiv ℝ p x) (Pi.single i (EuclideanSpace.single i_1 1)) ^ 2) / 2 + W x * p x ^ 2 - V x * p x ^ 2 + nuclearRepulsion nuclei * p x ^ 2
 ring
lemma ex : ∃p,S.IsState p := …  -- left out, as it's proved elsewhere
lemma sc (h:S.IsState p) (r:ℝ) (hr:0<r) : ∃q,S.IsState q ∧ T q=r^2*T p := by
 obtain ⟨a,I⟩ : ∃a:ℝ,∀f:X→ℝ,∫x,(a*f (r • x))^2=∫x,f x^2 := by
  refine ⟨√(r^Module.finrank ℝ X),fun f=>?_⟩
  --> f : X → ℝ  ⊢ ∫ (x : X), (√(r ^ Module.finrank ℝ X) * f (r • x)) ^ 2 = ∫ (x : X), f x ^ 2
  simp only [mul_pow]
  --> ⊢ ∫ (x : X), √(r ^ Module.finrank ℝ X) ^ 2 * f (r • x) ^ 2 = ∫ (x : X), f x ^ 2
  rw [integral_const_mul,Measure.integral_comp_smul_of_nonneg volume (fun x=>f x^2) r (hR:=hr.le),Real.sq_sqrt (by positivity),smul_eq_mul]
  --> ⊢ r ^ Module.finrank ℝ X * ((r ^ Module.finrank ℝ X)⁻¹ * ∫ (x : X), f x ^ 2) = ∫ (x : X), f x ^ 2
  field_simp
 refine ⟨fun x=>a*p (r • x),⟨contDiff_const.mul (h.1.comp (by fun_prop)),(h.2.1.comp_smul hr.ne').mul_left,fun i j u v x=>?_,(I p).trans h.2.2.2⟩,?_⟩
 --> i j : Fin 29;  u : i ≠ j;  v : ↑i < 15 ↔ ↑j < 15;  x : Fin 29 → Space
 --> ⊢ (fun x => a * p (r • x)) (x ∘ ⇑(Equiv.swap i j)) = -(fun x => a * p (r • x)) x
 · exact (congrArg (a*·) (h.2.2.1 i j u v (r • x))).trans (mul_neg _ _)
 --> ⊢ (T fun x => a * p (r • x)) = r ^ 2 * T p
 have d (x v:X) : fderiv ℝ (fun x=>a*p (r • x)) x v=r*(a*fderiv ℝ p (r • x) v) := by
  have q : HasFDerivAt (fun x=>a*p (r • x)) _ x := ((h.1.differentiable (by simp) (r • x)).hasFDerivAt.comp x ((hasFDerivAt_id (𝕜:=ℝ) x).const_smul r)).const_mul a
  --> q : HasFDerivAt (fun x => a * p (r • x)) (a • fderiv ℝ p (r • x) ∘SL (r • ContinuousLinearMap.id ℝ X)) x
  rw [q.fderiv]; simp; /-> ⊢ a * (r * (fderiv ℝ p (r • x)) v) = r * (a * (fderiv ℝ p (r • x)) v) -/ ring
 simp only [T,K,d,mul_pow r,integral_const_mul,fun v=>I (fun x=>fderiv ℝ p x v),Finset.mul_sum]
lemma wp : 0 ≤ mean W p := by unfold mean W pairSum; /-> ⊢ 0 ≤ ∫ (x : Fin 29 → Space), (∑ i, ∑ j < i, (fun r => 1 / r) ‖x i - x j‖) * p x ^ 2 -/ positivity
lemma low : ∃q,S.IsState q ∧ S.energy q ≤ nuclearRepulsion nuclei+0.01 := by
 obtain ⟨p,h⟩ := ex
 --> p : (Fin 29 → Space) → ℝ;  h : S.IsState p
 have t : 0 ≤ T p := by unfold T K; /-> ⊢ 0 ≤ ∑ i, ∑ k, ∫ (x : X), (fderiv ℝ p x) (ee i k) ^ 2 -/ positivity
 obtain ⟨q,g,e⟩ := sc h (√(1e-10/(T p+1))) (by positivity)
 --> q : (Fin 29 → Space) → ℝ;  g : S.IsState q;  e : T q = √(1e-10 / (T p + 1)) ^ 2 * T p
 have : T q ≤ 1e-10 := by
  rw [e,Real.sq_sqrt (by positivity),div_mul_eq_mul_div,div_le_iff₀ (by positivity)]; /-> ⊢ 1e-10 * T p ≤ 1e-10 * (T p + 1) -/ linarith
 have v : 0 ≤ mean V q := integral_nonneg fun x=>mul_nonneg (Finset.sum_nonneg fun i _=>Finset.sum_nonneg fun a _=>div_nonneg (zp a) (norm_nonneg _)) (sq_nonneg _)
 exact ⟨q,g,by linarith [en g,(wb g 100000 (by simp)).2]⟩
theorem main : Facts → Claim (-7697) ∧ ¬Claim (1510.1) := by
 intro _
 --> a✝ : Facts
 obtain ⟨q,g,e⟩ := low
 --> q : (Fin 29 → Space) → ℝ;  g : S.IsState q;  e : S.energy q ≤ nuclearRepulsion nuclei + 1e-2
 have u (p) (h:S.IsState p) : mean W p ≤ S.energy p-nuclearRepulsion nuclei+1510 := by
  linarith [en h,(vb h 1 _ one_pos fun _ _ g=>g.1).2]
 have E : S.groundEnergy ≤ S.energy q := csInf_le ⟨nuclearRepulsion nuclei-1510,by rintro _ ⟨p,h,rfl⟩; linarith [u p h,@wp p]⟩ ⟨q,g,rfl⟩
 let A := {a:ℝ|∃ε>0,∀p,S.IsState p→S.energy p ≤ S.groundEnergy+ε→a ≤ mean W p-directEnergy p}
 have l : -7697∈A := ⟨0.01,by norm_num,fun p h k=>by
  --> p : (Fin 29 → Space) → ℝ;  h : S.IsState p;  k : S.energy p ≤ S.groundEnergy + 1e-2
  --> ⊢ -7697 ≤ mean W p - directEnergy p
  have d := db h 0.0546 (by norm_num)
  --> d : directEnergy p ≤ 29 * ((546e-4 * T p + 29 * (1 / 546e-4)) / 2) / 2
  norm_num at d
  --> d : directEnergy p ≤ 29 * ((273 / 5000 * T p + 145000 / 273) / 2) / 2
  linarith [en h,@wp p,(vb h 0.45 _ (by norm_num) fun _ _ g=>g.2).2]⟩
 have U : ∀a∈A,a ≤ 1510.05 := by
  rintro a ⟨ε,z,H⟩
  --> a ε : ℝ;  z : ε > 0
  --> H : ∀ (p : (Fin 29 → Space) → ℝ), S.IsState p → S.energy p ≤ S.groundEnergy + ε → a ≤ mean W p - directEnergy p
  obtain ⟨_,⟨p,h,rfl⟩,k⟩ := Real.lt_sInf_add_pos (s:=S.energy '' {p|S.IsState p}) ⟨_,q,g,rfl⟩ (lt_min z (show (0:ℝ)<0.01 by norm_num))
  --> p : (Fin 29 → Space) → ℝ;  h : p ∈ {p | S.IsState p}
  --> k : S.energy p < sInf (S.energy '' {p | S.IsState p}) + min ε 1e-2
  change _<S.groundEnergy+_ at k
  --> k : S.energy p < S.groundEnergy + min ε 1e-2
  have d : 0 ≤ directEnergy p := by unfold directEnergy mean; /-> ⊢ 0 ≤ (∫ (x : Fin 29 → Space), (fun x => ∫ (x_1 : Fin 29 → Space), (fun y => ∑ i, ∑ j, 1 / ‖x i - y j‖) x_1 * p x_1 ^ 2) x * p x ^ 2) / 2 -/ positivity
  linarith [H p h (by linarith [min_le_left ε 0.01]),min_le_right ε 0.01,u p h]
 exact ⟨le_csSup ⟨_,U⟩ l,not_le.2 ((csSup_le ⟨_,l⟩ U).trans_lt (by norm_num))⟩
```
